# Mean lifetime of a random walk among random traps: bounds proved in Lean

## Problem

Each site of the square lattice, the origin included, is independently a trap with probability 1/4. A simple random walk starts at the origin. The number is the expected number of steps that it takes before it first stands on a trap, which is 0 if the origin is a trap. It equals the sum over n ≥ 0 of E[(3/4)^R(n)], where R(n) is the number of distinct sites that the walk visits at times 0 to n.

## Result

The exact value is between 4.2909 and 4.2952. The bounds differ by 0.1% of the upper one. This result is probabilistic: some of the numerical facts use random numbers, and the proof shows that the chance of a false bound passing is at most 10⁻⁹.

## The claim in Lean 4

```lean
import Mathlib

namespace Problem

noncomputable section

abbrev Site := ℤ × ℤ

def step : Fin 4 → Site := ![(1, 0), (-1, 0), (0, 1), (0, -1)]

/-- The sites visited by the walk with steps `w`, the origin included. -/
def visited {n : ℕ} (w : Fin n → Fin 4) : Finset Site :=
  (Finset.range (n + 1)).image fun t => ∑ k : Fin n with k.val < t, step (w k)

/-- The probability of meeting no trap at times `0` to `n`. -/
def survival (n : ℕ) : ℝ := (∑ w : Fin n → Fin 4, (3 / 4 : ℝ) ^ (visited w).card) / 4 ^ n

end

end Problem

noncomputable def value : ℝ :=
  ∑' n : ℕ, Problem.survival n

def Lower (b : ℝ) : Prop := b ≤ value

def Upper (b : ℝ) : Prop := value ≤ b
```

## Numerical facts for the lower bound

These assertions were checked in ball arithmetic. The proof assumes them, as the proposition `Facts` about exact real numbers, with their definitions in the namespace `Numerics`. A body of `...` stands for an array in the certificate.

```python
from chance import *
bits = 64
@table(200)
def pw(r: Nat) -> Nat:
    return 1000000000000 if r == 0 else (3 * pw(r - 1)) // 4
def tail(r: Nat) -> Nat:
    return 0
@table(4)
def move(e: Nat) -> Nat:
    return 1001 if e == 0 else 999 if e == 1 else 2000 if e == 2 else 0
def trial(d: Draw) -> Nat:
    @table(86)
    def K(t: Nat) -> Nat:
        return 1000000 if t == 0 else K(t - 1) + move(randint(d, t - 1, 4)) - 1000
    @table(86)
    def R(t: Nat) -> Nat:
        k = K(t)
        return 1 if t == 0 else R(t - 1) + (1 - sum(1 if K(s) == k else 0 for s in range(t)))
    return sum(pw(R(t)) for t in range(85)) + tail(R(85))
assert 10.0 ** 9 <= show(prod(1 + 0.001 * (trial(part(draw, i)) / 1000000000000 - 4.2909) for i in range(60000000)))
```

The calls to `show` printed:

```text
[1.323351440446644397015040e+25 +/- 1.25e+14]
```

Some assertions are random. `Passes d` says that those hold for a draw `d` of independent uniform numbers, whose law is `Chance.law`. Of them, `Facts` says only that they hold with probability above 10⁻⁹.

## Proof for the lower bound

Comments that start with `-->` or `/->` are Lean's own output: what is new in the first goal and its hypotheses before the next tactic, apart from very long entries. In them, … is a subterm that hasn't changed since that goal or hypothesis was last shown.

```lean
section -- MC.Walk


namespace W
open Problem Finset
noncomputable section

abbrev St := Finset Site × Site

def nxt (s : St) (d : Fin 4) : St := (insert (s.2 + step d) s.1, s.2 + step d)
def P (f : St → ℝ) (s : St) : ℝ := (∑ d, f (nxt s d)) / 4
def run {n : ℕ} (w : Fin n → Fin 4) : St := (visited w, ∑ k, step (w k))
def Ex (n : ℕ) (f : St → ℝ) : ℝ := (∑ w : Fin n → Fin 4, f (run w)) / 4 ^ n

lemma run_zero (w : Fin 0 → Fin 4) : run w = ({0}, 0) := by simp [run, visited]

lemma run_snoc {n : ℕ} (w : Fin n → Fin 4) (d : Fin 4) : run (Fin.snoc w d) = nxt (run w) d := by
  simp only [run, nxt, visited, Prod.mk.injEq]
  --> ⊢ image (fun t => ∑ k with ↑k < t, step (Fin.snoc w d k)) (range (n + 1 + 1)) = insert (∑ k, step (w k) + step d) (image (fun t => ∑ k with ↑k < t, step (w k)) (range (n + 1))) ∧ ∑ k, step (Fin.snoc w d k) = ∑ k, step (w k) + step d
  refine ⟨?_, by simp [Fin.sum_univ_castSucc]⟩
  --> ⊢ image (fun t => ∑ k with ↑k < t, step (Fin.snoc w d k)) (range (n + 1 + 1)) = insert (∑ k, step (w k) + step d) (image (fun t => ∑ k with ↑k < t, step (w k)) (range (n + 1)))
  rw [range_add_one, image_insert]
  --> ⊢ insert (∑ k with ↑k < n + 1, step (Fin.snoc w d k)) (image … (range (n + 1))) = …
  congr 1
  --> ⊢ ∑ k with ↑k < n + 1, step (Fin.snoc w d k) = ∑ k, step (w k) + step d
  · rw [filter_true_of_mem fun k _ => k.2]; /-> ⊢ ∑ k, step (Fin.snoc w d k) = ∑ k, step (w k) + step d -/ simp [Fin.sum_univ_castSucc]
  --> ⊢ image … (range (n + 1)) = image … (range (n + 1))
  · refine image_congr fun t ht => ?_
    --> t : ℕ;  ht : t ∈ ↑(range (n + 1))
    --> ⊢ ∑ k with ↑k < t, step (Fin.snoc w d k) = ∑ k with ↑k < t, step (w k)
    have : ¬ n < t := by simp at ht; /-> ht : t ≤ n -/ omega
    simp [sum_filter, Fin.sum_univ_castSucc, this]

lemma Ex_succ (n : ℕ) (f : St → ℝ) : Ex (n + 1) f = Ex n (P f) := by
  unfold Ex P
  --> ⊢ (∑ w, f (run w)) / 4 ^ (n + 1) = (∑ w, (∑ d, f (nxt (run w) d)) / 4) / 4 ^ n
  rw [← (Fin.snocEquiv fun _ => Fin 4).sum_comp, Fintype.sum_prod_type_right, ← sum_div, div_div, pow_succ']
  --> ⊢ (∑ y, ∑ x, f (run ((Fin.snocEquiv fun x => Fin 4) (x, y)))) / (4 * 4 ^ n) = (∑ i, ∑ d, f (nxt (run i) d)) / (4 * 4 ^ n)
  simp only [← run_snoc]; /-> ⊢ … = (∑ x, ∑ x_1, f (run (Fin.snoc x x_1))) / (4 * 4 ^ n) -/ rfl

def Good (s : St) : Prop := s.2 ∈ s.1 ∧ ∀ a ∈ s.1, a.1.natAbs + a.2.natAbs < s.1.card

lemma Good.step {s : St} (h : Good s) (d : Fin 4) :
    (s.2 + step d).1.natAbs + (s.2 + step d).2.natAbs ≤ s.1.card := by
  have := h.2 _ h.1
  --> this : s.2.1.natAbs + s.2.2.natAbs < #s.1
  fin_cases d <;> simp [Problem.step] <;> omega

lemma good_run {n : ℕ} (w : Fin n → Fin 4) : Good (run w) := by
  induction w using Fin.snocInduction with
  --> ⊢ Good (run Fin.elim0)
  | elim0 => simp [run_zero, Good]
  | snoc w d ih =>
    --> w : Fin n✝ → Fin 4;  d : Fin 4;  ih : Good (run w)  ⊢ Good (run (Fin.snoc w d))
    rw [run_snoc]
    --> ⊢ Good (nxt (run w) d)
    generalize run w = s at ih
    --> s : St;  ih : Good s  ⊢ Good (nxt s d)
    refine ⟨mem_insert_self _ _, ?_⟩
    --> ⊢ ∀ a ∈ (nxt s d).1, a.1.natAbs + a.2.natAbs < #(nxt s d).1
    by_cases h : s.2 + step d ∈ s.1
    --> h : s.2 + step d ∈ s.1
    · simpa only [nxt, insert_eq_of_mem h] using ih.2
    --> h : s.2 + step d ∉ s.1
    · simp only [nxt, card_insert_of_notMem h, forall_mem_insert]
      --> ⊢ (s.2 + step d).1.natAbs + (s.2 + step d).2.natAbs < #s.1 + 1 ∧ ∀ x ∈ s.1, x.1.natAbs + x.2.natAbs < #s.1 + 1
      exact ⟨Nat.lt_succ_of_le (ih.step d), fun a ha => Nat.lt_succ_of_lt (ih.2 a ha)⟩

lemma Ex_mono (n : ℕ) {f g : St → ℝ} (h : ∀ s, Good s → f s ≤ g s) : Ex n f ≤ Ex n g := by
  unfold Ex; gcongr with w; /-> w : Fin n → Fin 4;  a✝ : w ∈ univ  ⊢ f (run w) ≤ g (run w) -/ exact h _ (good_run w)

lemma Ex_add (n : ℕ) (f g : St → ℝ) : Ex n (fun s => f s + g s) = Ex n f + Ex n g := by
  simp [Ex, sum_add_distrib, add_div]

def nsq (a : Site) : ℝ := (a.1 : ℝ) ^ 2 + (a.2 : ℝ) ^ 2

lemma nsq_le {a : Site} {r : ℕ} (h : a.1.natAbs + a.2.natAbs ≤ r) : nsq a ≤ (r : ℝ) ^ 2 := by
  have : |(a.1 : ℝ)| + |(a.2 : ℝ)| ≤ r := by zify at h; /-> h : |a.1| + |a.2| ≤ ↑r -/ exact_mod_cast h
  unfold nsq
  --> ⊢ ↑a.1 ^ 2 + ↑a.2 ^ 2 ≤ ↑r ^ 2
  nlinarith [sq_abs (a.1 : ℝ), sq_abs (a.2 : ℝ), abs_nonneg (a.1 : ℝ), abs_nonneg (a.2 : ℝ)]

def g (r : ℕ) : ℝ := (3 / 4) ^ r * (r ^ 2 + 6 * r + 21)
def G (s : St) : ℝ := g s.1.card - (3 / 4) ^ s.1.card * nsq s.2

lemma G_nonneg {s : St} (h : Good s) : 0 ≤ G s := by
  have := nsq_le (h.2 _ h.1).le
  --> this : nsq s.2 ≤ ↑(#s.1) ^ 2
  rw [G, g, sub_nonneg]; gcongr; /-> ⊢ nsq s.2 ≤ ↑(#s.1) ^ 2 + 6 * ↑(#s.1) + 21 -/ linarith [s.1.card.cast_nonneg (α := ℝ)]

lemma G_super {s : St} (h : Good s) : (3 / 4) ^ s.1.card + P G s ≤ G s := by
  have (d : Fin 4) : G (nxt s d) ≤ g s.1.card - (3 / 4) ^ s.1.card * nsq (s.2 + step d) := by
    by_cases hd : s.2 + step d ∈ s.1
    --> hd : s.2 + step d ∈ s.1
    · simp [G, nxt, hd]
    --> hd : s.2 + step d ∉ s.1
    · simp only [G, nxt, card_insert_of_notMem hd, g, pow_succ _ s.1.card]
      --> ⊢ (3 / 4) ^ #s.1 * (3 / 4) * (↑(#s.1 + 1) ^ 2 + 6 * ↑(#s.1 + 1) + 21) - (3 / 4) ^ #s.1 * (3 / 4) * nsq (s.2 + step d) ≤ (3 / 4) ^ #s.1 * (↑(#s.1) ^ 2 + 6 * ↑(#s.1) + 21) - (3 / 4) ^ #s.1 * nsq (s.2 + step d)
      push_cast
      --> ⊢ (3 / 4) ^ #s.1 * (3 / 4) * ((↑(#s.1) + 1) ^ 2 + 6 * (↑(#s.1) + 1) + 21) - … ≤ …
      nlinarith [nsq_le (h.step d), show (0 : ℝ) < (3 / 4) ^ s.1.card by positivity]
  grw [P, sum_le_sum fun d _ => this d]
  --> ⊢ (3 / 4) ^ #s.1 + (∑ i, (g #s.1 - (3 / 4) ^ #s.1 * nsq (s.2 + step i))) / 4 ≤ G s
  simp [G, Fin.sum_univ_four, nsq, step]
  --> ⊢ (3 / 4) ^ #s.1 + (4 * g #s.1 - ((3 / 4) ^ #s.1 * ((↑s.2.1 + 1) ^ 2 + ↑s.2.2 ^ 2) + (3 / 4) ^ #s.1 * ((↑s.2.1 + -1) ^ 2 + ↑s.2.2 ^ 2) + (3 / 4) ^ #s.1 * (↑s.2.1 ^ 2 + (↑s.2.2 + 1) ^ 2) + (3 / 4) ^ #s.1 * (↑s.2.1 ^ 2 + (↑s.2.2 + -1) ^ 2))) / 4 ≤ g #s.1 - (3 / 4) ^ #s.1 * (↑s.2.1 ^ 2 + ↑s.2.2 ^ 2)
  linarith

lemma survival_eq (n : ℕ) : survival n = Ex n fun s => (3 / 4) ^ s.1.card := rfl

lemma survival_nonneg (n : ℕ) : 0 ≤ survival n := by unfold survival; /-> ⊢ 0 ≤ (∑ w, (3 / 4) ^ #(visited w)) / 4 ^ n -/ positivity

lemma partial_le (m n : ℕ) : ∑ k ∈ range m, survival k ≤ ∑ k ∈ range n, survival k + Ex n G := by
  have h : Antitone fun n => ∑ k ∈ range n, survival k + Ex n G := antitone_nat_of_succ_le fun n => by
    --> ⊢ ∑ k ∈ range (n + 1), survival k + Ex (n + 1) G ≤ ∑ k ∈ range n, survival k + Ex n G
    rw [sum_range_succ, Ex_succ, add_assoc, survival_eq n, ← Ex_add]
    --> ⊢ (∑ x ∈ range n, survival x + Ex n fun s => (3 / 4) ^ #s.1 + P G s) ≤ ∑ k ∈ range n, survival k + Ex n G
    gcongr 1; /-> ⊢ (Ex n fun s => (3 / 4) ^ #s.1 + P G s) ≤ Ex n G -/ exact Ex_mono n fun _ => G_super
  refine le_trans ?_ (h (le_max_right m n))
  --> ⊢ ∑ k ∈ range m, survival k ≤ (fun n => ∑ k ∈ range n, survival k + Ex n G) (max m n)
  exact le_add_of_le_of_nonneg (sum_le_sum_of_subset_of_nonneg (by simp) fun _ _ _ => survival_nonneg _)
    (le_trans (by simp [Ex]) (Ex_mono _ fun _ => G_nonneg))

lemma le_value (n : ℕ) : ∑ k ∈ range n, survival k ≤ value :=
  (summable_of_sum_range_le survival_nonneg (partial_le · 0)).sum_le_tsum _ fun _ _ => survival_nonneg _

lemma value_le (n : ℕ) : value ≤ ∑ k ∈ range n, survival k + Ex n fun s => g s.1.card := by
  refine (Real.tsum_le_of_sum_range_le survival_nonneg (partial_le · n)).trans ?_
  --> ⊢ ∑ k ∈ range n, survival k + Ex n G ≤ ∑ k ∈ range n, survival k + Ex n fun s => g #s.1
  gcongr 1
  --> ⊢ Ex n G ≤ Ex n fun s => g #s.1
  exact Ex_mono n fun s _ => sub_le_self _ (by unfold nsq; /-> s : St;  x✝ : Good s  ⊢ 0 ≤ (3 / 4) ^ #s.1 * (↑s.2.1 ^ 2 + ↑s.2.2 ^ 2) -/ positivity)

end
end W

end

section -- MC.Prob



namespace W
open Problem Finset Chance MeasureTheory ProbabilityTheory
noncomputable section

def dir (d : Draw) (j : ℕ) : Fin 4 := ⟨randint d j 4, randint_lt d j (by norm_num)⟩
def walk (n : ℕ) (d : Draw) : Fin n → Fin 4 := fun k => dir d k

lemma walk_pre {n : ℕ} (w : Fin n → Fin 4) :
    walk n ⁻¹' {w} = ⋂ k : Fin n, (randint · k 4) ⁻¹' {(w k).1} := by
  ext d; /-> d : Draw  ⊢ d ∈ walk n ⁻¹' {w} ↔ d ∈ ⋂ k, (fun x => randint x (↑k) 4) ⁻¹' {↑(w k)} -/ simp [walk, funext_iff, dir, Fin.ext_iff]

lemma meas_walk (n : ℕ) : Measurable (walk n) := measurable_to_countable' fun w => by
  --> ⊢ MeasurableSet (walk n ⁻¹' {w})
  rw [walk_pre]; /-> ⊢ MeasurableSet (⋂ k, (fun x => randint x (↑k) 4) ⁻¹' {↑(w k)}) -/ exact .iInter fun k => measurable_randint k 4 (measurableSet_singleton _)

lemma law_walk {n : ℕ} (w : Fin n → Fin 4) : law.real (walk n ⁻¹' {w}) = 1 / 4 ^ n := by
  have h : iIndepFun (fun (k : Fin n) d => randint d k 4) law :=
    (indep_uniform.precomp Fin.val_injective).comp (fun _ (u : ℝ) => ⌊((4 : ℕ) : ℝ) * u⌋₊ % 4)
      fun _ => (measurable_from_nat (f := … (left out)
  rw [walk_pre, Measure.real, h.meas_iInter fun k => ⟨{(w k).1}, trivial, rfl⟩, ENNReal.toReal_prod]
  --> ⊢ ∏ i, (law ((fun d => randint d (↑i) 4) ⁻¹' {↑(w i)})).toReal = 1 / 4 ^ n
  refine (prod_congr rfl fun (k : Fin n) _ => law_randint k (w k).2).trans (by simp)

lemma meas_run (n : ℕ) (f : ℕ → ℝ) : Measurable fun d => f (run (walk n d)).1.card :=
  (measurable_of_finite fun w : Fin n → Fin 4 => f (run w).1.card).comp (meas_walk n)

lemma integrable_run (n : ℕ) (f : ℕ → ℝ) : Integrable (fun d => f (run (walk n d)).1.card) law :=
  (Integrable.of_finite (f := fun w : Fin n → Fin 4 => f (run w).1.card)).comp_measurable (meas_walk n)

lemma integral_run (n : ℕ) (f : ℕ → ℝ) : ∫ d, f (run (walk n d)).1.card ∂law = Ex n fun s => f s.1.card := by
  rw [← integral_map (f := fun w : Fin n → Fin 4 => f (run w).1.card) (meas_walk n).aemeasurable .of_discrete,
    integral_fintype .of_finite, Ex, sum_div]
  --> ⊢ ∑ x, (Measure.map (walk n) law).real {x} • f #(run x).1 = ∑ i, f #(run i).1 / 4 ^ n
  refine sum_congr rfl fun w _ => ?_
  --> w : Fin n → Fin 4;  x✝ : w ∈ univ
  --> ⊢ (Measure.map (walk n) law).real {w} • f #(run w).1 = f #(run w).1 / 4 ^ n
  rw [map_measureReal_apply (meas_walk n) (measurableSet_singleton w), law_walk, smul_eq_mul]; /-> ⊢ 1 / 4 ^ n * f #(run w).1 = f #(run w).1 / 4 ^ n -/ ring

lemma bet {f : Draw → ℝ} (hm : Measurable f) (hi : Integrable f law) (h0 : ∀ d, 0 ≤ f d) (n : ℕ)
    (h : (1 : ℝ) / 10 ^ 9 < law.real {d | 10 ^ 9 ≤ ∏ i ∈ range n, f (part d i)}) : 1 < ∫ d, f d ∂law := by
  contrapose! h
  --> h : ∫ (d : Draw), f d ∂law ≤ 1  ⊢ law.real {d | 10 ^ 9 ≤ ∏ i ∈ range n, f (part d i)} ≤ 1 / 10 ^ 9
  have h1 := lintegral_prod_eq_prod_lintegral_of_indepFun (range n) (fun i d => ENNReal.ofReal (f (part d i)))
    (indep_part.comp _ fun _ => hm.ennreal_ofReal) (by fun_prop)
  --> h1 : ∫⁻ (ω : Draw), ∏ i ∈ range n, ENNReal.ofReal (f (part ω i)) ∂law = ∏ i ∈ range n, ∫⁻ (ω : Draw), ENNReal.ofReal (f (part ω i)) ∂law
  have h2 := h1.le.trans (prod_le_one' fun i _ => by
    --> i : ℕ;  x✝ : i ∈ range n  ⊢ ∫⁻ (ω : Draw), ENNReal.ofReal (f (part ω i)) ∂law ≤ 1
    rw [(law_part i).lintegral_comp hm.ennreal_ofReal, ← ofReal_integral_eq_lintegral_ofReal hi (.of_forall h0)]
    --> ⊢ ENNReal.ofReal (∫ (x : Draw), f x ∂law) ≤ 1
    simpa)
  --> h2 : ∫⁻ (ω : Draw), ∏ i ∈ range n, ENNReal.ofReal (f (part ω i)) ∂law ≤ 1
  have h3 := (mul_meas_ge_le_lintegral (by fun_prop) (ENNReal.ofReal (10 ^ 9))).trans h2
  --> h3 : ENNReal.ofReal (10 ^ 9) * law {x | ENNReal.ofReal (10 ^ 9) ≤ ∏ i ∈ range n, ENNReal.ofReal (f (part x i))} ≤ 1
  simp only [← ENNReal.ofReal_prod_of_nonneg fun _ _ => h0 _,
    ENNReal.ofReal_le_ofReal_iff (prod_nonneg fun _ _ => h0 _)] at h3
  --> h3 : ENNReal.ofReal (10 ^ 9) * law {x | 10 ^ 9 ≤ ∏ i ∈ range n, f (part x i)} ≤ 1
  have h4 := ENNReal.toReal_mono (by simp) h3
  --> h4 : (ENNReal.ofReal (10 ^ 9) * law {x | 10 ^ 9 ≤ ∏ i ∈ range n, f (part x i)}).toReal ≤ ENNReal.toReal 1
  rw [ENNReal.toReal_mul, ENNReal.toReal_ofReal (by norm_num), ENNReal.toReal_one] at h4
  --> h4 : 10 ^ 9 * (law {x | 10 ^ 9 ≤ ∏ i ∈ range n, f (part x i)}).toReal ≤ 1
  exact (le_div_iff₀' (by norm_num)).2 h4

def est (N : ℕ) (a b : ℕ → ℝ) (d : Draw) : ℝ :=
  ∑ n ∈ range N, a (run (walk n d)).1.card + b (run (walk N d)).1.card

lemma bet_est (N n : ℕ) (a b : ℕ → ℝ) (l m : ℝ) (h0 : ∀ d, 0 ≤ 1 + l * (est N a b d - m))
    (h : (1 : ℝ) / 10 ^ 9 < law.real {d | 10 ^ 9 ≤ ∏ i ∈ range n, (1 + l * (est N a b (part d i) - m))}) :
    0 < l * (∑ k ∈ range N, Ex k (fun s => a s.1.card) + Ex N (fun s => b s.1.card) - m) := by
  have i1 := integrable_finsetSum (range N) fun n _ => integrable_run n a
  --> i1 : Integrable (fun a_1 => ∑ i ∈ range N, a #(run (walk i a_1)).1) law
  have i2 : Integrable (est N a b) law := i1.add (integrable_run N b)
  have m2 : Measurable (est N a b) := (Finset.measurable_sum _ fun n _ => meas_run n a).add (meas_run N b)
  have := bet (f := fun d => 1 + l * (est N a b d - m)) (by fun_prop) (by fun_prop) h0 n h
  --> this : 1 < ∫ (d : Draw), 1 + l * (est N a b d - m) ∂law
  rw [integral_add (by fun_prop) (by fun_prop), integral_const_mul, integral_sub i2 (by fun_prop)] at this
  --> this : 1 < ∫ (a : Draw), 1 ∂law + l * (∫ (a_1 : Draw), est N a b a_1 ∂law - ∫ (a : Draw), m ∂law)
  unfold est at this
  --> this : 1 < ∫ (a : Draw), 1 ∂law + l * (∫ (a_1 : Draw), ∑ n ∈ range N, a #(run (walk n a_1)).1 + b #(run (walk N a_1)).1 ∂law - ∫ (a : Draw), m ∂law)
  rw [integral_add i1 (integrable_run N b), integral_finsetSum _ fun n _ => integrable_run n a] at this
  --> this : 1 < ∫ (a : Draw), 1 ∂law + l * (∑ i ∈ range N, ∫ (a_1 : Draw), a #(run (walk i a_1)).1 ∂law + ∫ (a : Draw), b #(run (walk N a)).1 ∂law - ∫ (a : Draw), m ∂law)
  simpa [integral_run] using this

def pos (d : Draw) (t : ℕ) : Site := ∑ k ∈ range t, step (dir d k)

lemma run_walk (d : Draw) (n : ℕ) : run (walk n d) = ((range (n + 1)).image (pos d), pos d n) := by
  induction n with
  --> ⊢ run (walk 0 d) = (image (pos d) (range (0 + 1)), pos d 0)
  | zero => simp [run_zero, pos]
  | succ n ih =>
    --> ih : run (walk n d) = (image (pos d) (range (n + 1)), pos d n)
    --> ⊢ run (walk (n + 1) d) = (image (pos d) (range (n + 1 + 1)), pos d (n + 1))
    rw [← Fin.snoc_init_self (walk _ d), run_snoc, range_add_one, image_insert]
    --> ⊢ nxt (run (Fin.init (walk (n + 1) d))) (walk (n + 1) d (Fin.last n)) = (insert (pos d (n + 1)) (image (pos d) (range (n + 1))), pos d (n + 1))
    change nxt (run (walk n d)) _ = _
    --> ⊢ nxt (run (walk n d)) (walk (n + 1) d (Fin.last n)) = …
    simp [ih, nxt, pos, sum_range_succ, walk]

lemma pos_le (d : Draw) (t : ℕ) : (pos d t).1.natAbs + (pos d t).2.natAbs ≤ t := by
  have h := good_run (walk t d)
  --> h : Good (run (walk t d))
  have := h.2 _ h.1
  --> this : (run (walk t d)).2.1.natAbs + (run (walk t d)).2.2.natAbs < #(run (walk t d)).1
  rw [run_walk] at this
  --> this : (image (pos d) (range (t + 1)), pos d t).2.1.natAbs + (image (pos d) (range (t + 1)), pos d t).2.2.natAbs < #(image (pos d) (range (t + 1)), pos d t).1
  have := this.trans_le card_image_le
  --> this : … < #(range (t + 1))
  simp only [card_range] at this; /-> this : (pos d t).1.natAbs + (pos d t).2.natAbs < t + 1 -/ omega

lemma card_le (d : Draw) (n : ℕ) : (run (walk n d)).1.card ≤ n + 1 := by
  rw [run_walk]; /-> ⊢ #(image (pos d) (range (n + 1)), pos d n).1 ≤ n + 1 -/ exact card_image_le.trans (by simp)

lemma count_eq (d : Draw) (K R : ℕ → ℕ) (K0 : K 0 = 1000000) (R0 : R 0 = 1)
    (KS : ∀ t, K (t + 1) = K t + ![1001, 999, 2000, 0] (dir d t) - 1000)
    (RS : ∀ t, R (t + 1) = R t + (1 - ∑ s ∈ range (t + 1), if K s = K (t + 1) then 1 else 0))
    (n : ℕ) (hn : n < 400) : R n = (run (walk n d)).1.card := by
  have hK (t : ℕ) (ht : t < 400) : (K t : ℤ) = 1000000 + (pos d t).1 + 1000 * (pos d t).2 := by
    induction t with
    --> ht : 0 < 400  ⊢ ↑(K 0) = 1000000 + (pos d 0).1 + 1000 * (pos d 0).2
    | zero => simp [K0, pos]
    | succ t ih =>
      --> ih : t < 400 → ↑(K t) = 1000000 + (pos d t).1 + 1000 * (pos d t).2;  ht : t + 1 < 400
      --> ⊢ ↑(K (t + 1)) = 1000000 + (pos d (t + 1)).1 + 1000 * (pos d (t + 1)).2
      have := pos_le d t
      --> this : (pos d t).1.natAbs + (pos d t).2.natAbs ≤ t
      have := ih (by omega)
      --> this : ↑(K t) = 1000000 + (pos d t).1 + 1000 * (pos d t).2
      rw [KS, pos, sum_range_succ, ← pos]
      --> ⊢ ↑(K t + ![1001, 999, 2000, 0] (dir d t) - 1000) = 1000000 + (pos d t + step (dir d t)).1 + 1000 * (pos d t + step (dir d t)).2
      generalize dir d t = e
      --> e : Fin 4
      --> ⊢ ↑(K t + ![1001, 999, 2000, 0] e - 1000) = 1000000 + (pos d t + step e).1 + 1000 * (pos d t + step e).2
      fin_cases e <;> simp [step] <;> omega
  rw [run_walk]
  --> ⊢ R n = #(image (pos d) (range (n + 1)), pos d n).1
  induction n with
  --> hn : 0 < 400  ⊢ R 0 = #(image (pos d) (range (0 + 1)), pos d 0).1
  | zero => simp [R0]
  | succ n ih =>
    --> ih : n < 400 → R n = #(image (pos d) (range (n + 1)), pos d n).1;  hn : n + 1 < 400
    --> ⊢ R (n + 1) = #(image (pos d) (range (n + 1 + 1)), pos d (n + 1)).1
    have e : ∀ s ∈ range (n + 1), K s = K (n + 1) ↔ pos d s = pos d (n + 1) := fun s hs => by
      --> s : ℕ;  hs : s ∈ range (n + 1)  ⊢ K s = K (n + 1) ↔ pos d s = pos d (n + 1)
      rw [mem_range] at hs
      --> hs : s < n + 1
      have := hK s (by omega); have := hK _ hn; have := pos_le d s; have := pos_le d (n + 1)
      --> this✝² : ↑(K s) = 1000000 + (pos d s).1 + 1000 * (pos d s).2
      --> this✝¹ : ↑(K (n + 1)) = 1000000 + (pos d (n + 1)).1 + 1000 * (pos d (n + 1)).2
      --> this✝ : (pos d s).1.natAbs + (pos d s).2.natAbs ≤ s
      --> this : (pos d (n + 1)).1.natAbs + (pos d (n + 1)).2.natAbs ≤ n + 1
      rw [Prod.ext_iff]; /-> ⊢ K s = K (n + 1) ↔ (pos d s).1 = (pos d (n + 1)).1 ∧ (pos d s).2 = (pos d (n + 1)).2 -/ omega
    rw [RS, ih (by omega), ← card_filter, filter_congr e, range_add_one (n := n + 1), image_insert]
    --> ⊢ #(image (pos d) (range (n + 1)), pos d n).1 + (1 - #({x ∈ range (n + 1) | pos d x = pos d (n + 1)})) = #(insert (pos d (n + 1)) (image (pos d) (range (n + 1))), pos d (n + 1)).1
    dsimp only
    --> ⊢ #(image (pos d) (range (n + 1))) + … = #(insert (pos d (n + 1)) (image (pos d) (range (n + 1))))
    rw [card_insert_eq_ite]
    --> ⊢ … = if pos d (n + 1) ∈ image (pos d) (range (n + 1)) then #(image (pos d) (range (n + 1))) else #(image (pos d) (range (n + 1))) + 1
    split_ifs with h
    --> h : pos d (n + 1) ∈ image (pos d) (range (n + 1))  ⊢ … = #(image (pos d) (range (n + 1)))
    · have := fiber_card_ne_zero_iff_mem_image _ _ _ |>.2 h; /-> this : #({x ∈ range (n + 1) | pos d x = pos d (n + 1)}) ≠ 0 -/ omega
    --> h : pos d (n + 1) ∉ image (pos d) (range (n + 1))
    --> ⊢ #(image (pos d) (range (n + 1))) + (1 - #({x ∈ range (n + 1) | pos d x = pos d (n + 1)})) = #(image (pos d) (range (n + 1))) + 1
    · have := mt (fiber_card_ne_zero_iff_mem_image _ _ _).1 h; /-> this : ¬#({x ∈ range (n + 1) | pos d x = pos d (n + 1)}) ≠ 0 -/ omega

end
end W

end

section -- MC.Lower



open W Numerics Finset

lemma trial_eq (d : Chance.Draw) : (trial d : ℝ) / 1000000000000 =
    est 85 (pw · / 1000000000000) (tail · / 1000000000000) d := by
  have h := count_eq d (trial.K d) (trial.R d) (by rw [trial.K]; rfl) (by rw [trial.R]; /-> ⊢ (if 0 = 0 then 1 else trial.R d (0 - 1) + (1 - ∑ s ∈ range 0, if trial.K d s = trial.K d 0 then 1 else 0)) = 1 -/ rfl)
    (fun t => by
      --> t : ℕ  ⊢ trial.K d (t + 1) = trial.K d t + ![1001, 999, 2000, 0] (dir d t) - 1000
      rw [trial.K, ← (by decide : ∀ e : Fin 4, move e = ![1001, 999, 2000, 0] e)]; /-> ⊢ (if t + 1 = 0 then 1000000 else trial.K d (t + 1 - 1) + move (Chance.randint d (t + 1 - 1) 4) - 1000) = trial.K d t + move ↑(dir d t) - 1000 -/ simp [dir])
    (fun t => by rw [trial.R]; /-> t : ℕ  ⊢ (if t + 1 = 0 then 1 else trial.R d (t + 1 - 1) + (1 - ∑ s ∈ range (t + 1), if trial.K d s = trial.K d (t + 1) then 1 else 0)) = trial.R d t + (1 - ∑ s ∈ range (t + 1), if trial.K d s = trial.K d (t + 1) then 1 else 0) -/ simp)
  --> h : ∀ n < 400, trial.R d n = #(run (walk n d)).1
  rw [trial, est, h _ (by norm_num), sum_congr rfl fun t ht => by rw [h t (by simp at ht; /-> t : ℕ;  ht : t < 85  ⊢ t < 400 -/ omega)]]
  --> ⊢ ↑(∑ t ∈ range 85, pw #(run (walk t d)).1 + tail #(run (walk 85 d)).1) / 1000000000000 = ∑ n ∈ range 85, ↑(pw #(run (walk n d)).1) / 1000000000000 + ↑(tail #(run (walk 85 d)).1) / 1000000000000
  push_cast
  --> ⊢ (∑ x ∈ range 85, ↑(pw #(run (walk x d)).1) + ↑(tail #(run (walk 85 d)).1)) / 1000000000000 = …
  rw [add_div, sum_div]

lemma pw_le (r : ℕ) : pw r ≤ 1000000000000 := by
  induction r <;> rw [pw] <;> simp; /-> a✝ : pw n✝ ≤ 1000000000000  ⊢ 3 * pw n✝ / 4 ≤ 1000000000000 -/ omega

lemma pw_cmp (r : ℕ) : (pw r : ℝ) / 1000000000000 <= (3 / 4) ^ r := by
  induction r with
  --> ⊢ ↑(pw 0) / 1000000000000 ≤ (3 / 4) ^ 0
  | zero => rw [pw]; /-> ⊢ ↑(if 0 = 0 then 1000000000000 else 3 * pw (0 - 1) / 4) / 1000000000000 ≤ (3 / 4) ^ 0 -/ simp
  | succ r ih =>
    --> ih : ↑(pw r) / 1000000000000 ≤ (3 / 4) ^ r  ⊢ ↑(pw (r + 1)) / 1000000000000 ≤ (3 / 4) ^ (r + 1)
    have : 4 * pw (r + 1) <= 3 * pw r := by rw [pw.eq_1 (r + 1)]; simp; /-> ⊢ 4 * (3 * pw r / 4) ≤ 3 * pw r -/ omega
    rify at this; rw [pow_succ]; /-> this : 4 * ↑(pw (r + 1)) ≤ 3 * ↑(pw r)  ⊢ ↑(pw (r + 1)) / 1000000000000 ≤ (3 / 4) ^ r * (3 / 4) -/ linarith

theorem main : Facts → Lower (4.2909) := by
  intro h
  --> h : Facts
  have := bet_est 85 60000000 (pw · / 1000000000000) (tail · / 1000000000000) (0.001) 4.2909 (fun d => ?_)
    (by simpa only [Passes, trial_eq, and_true, show (10.0 : ℝ) = 10 by norm_num] using h.1)
  --> this : 0 < 1e-3 * (((∑ k ∈ range 85, Ex k fun s => ↑(pw #s.1) / 1000000000000) + Ex 85 fun s => ↑(tail #s.1) / 1000000000000) - 4.2909)
  · have h1 := sum_le_sum (s := range 85) fun k _ => Ex_mono k fun s _ => pw_cmp s.1.card
    --> h1 : (∑ i ∈ range 85, Ex i fun s => ↑(pw #s.1) / 1000000000000) ≤ ∑ i ∈ range 85, Ex i fun s => (3 / 4) ^ #s.1
    have h2 : (Ex 85 fun s => tail s.1.card / 1000000000000) = 0 := by simp [Ex, tail]
    have h3 := le_value 85
    --> h3 : ∑ k ∈ range 85, Problem.survival k ≤ value
    simp only [survival_eq] at h3
    --> h3 : (∑ k ∈ range 85, Ex k fun s => (3 / 4) ^ #s.1) ≤ value
    unfold Lower; /-> ⊢ 4.2909 ≤ value -/ linarith
  --> d : Chance.Draw
  --> ⊢ 0 ≤ 1 + 1e-3 * (est 85 (fun x => ↑(pw x) / 1000000000000) (fun x => ↑(tail x) / 1000000000000) d - 4.2909)
  · have : 0 ≤ est 85 (pw · / 1000000000000) (tail · / 1000000000000) d := by unfold est; /-> ⊢ 0 ≤ ∑ n ∈ range 85, (fun x => ↑(pw x) / 1000000000000) #(run (walk n d)).1 + … #(run (walk 85 d)).1 -/ positivity
    linarith

end
```

## Numerical facts for the upper bound

These assertions were checked in ball arithmetic. The proof assumes them, as the proposition `Facts` about exact real numbers, with their definitions in the namespace `Numerics`. A body of `...` stands for an array in the certificate.

```python
from chance import *
bits = 64
@table(200)
def pw(r: Nat) -> Nat:
    return 1000000000000 if r == 0 else (3 * pw(r - 1) + 3) // 4
def tail(r: Nat) -> Nat:
    return pw(r) * (r * r + 6 * r + 21)
@table(4)
def move(e: Nat) -> Nat:
    return 1001 if e == 0 else 999 if e == 1 else 2000 if e == 2 else 0
def trial(d: Draw) -> Nat:
    @table(141)
    def K(t: Nat) -> Nat:
        return 1000000 if t == 0 else K(t - 1) + move(randint(d, t - 1, 4)) - 1000
    @table(141)
    def R(t: Nat) -> Nat:
        k = K(t)
        return 1 if t == 0 else R(t - 1) + (1 - sum(1 if K(s) == k else 0 for s in range(t)))
    return sum(pw(R(t)) for t in range(140)) + tail(R(140))
assert 10.0 ** 9 <= show(prod(1 + -0.0016 * (trial(part(draw, i)) / 1000000000000 - 4.2952) for i in range(24000000)))
```

The calls to `show` printed:

```text
[14853131733946264.49609375 +/- 5.86e+4]
```

Some assertions are random. `Passes d` says that those hold for a draw `d` of independent uniform numbers, whose law is `Chance.law`. Of them, `Facts` says only that they hold with probability above 10⁻⁹.

## Proof for the upper bound

What is the same as in the lower bound's proof, or nearly so, is left out.

```lean
-- Left out here: 40 repetitive declarations (St, nxt, P, …, count_eq).
section
open W Numerics Finset

lemma trial_eq (d : Chance.Draw) : (trial d : ℝ) / 1000000000000 =
    est 140 (pw · / 1000000000000) (tail · / 1000000000000) d := …  -- left out, as it's much like another proof

lemma pw_le (r : ℕ) : pw r ≤ 1000000000000 := by
  induction r <;> rw [pw] <;> simp; omega

lemma pw_cmp (r : ℕ) : (pw r : ℝ) / 1000000000000 >= (3 / 4) ^ r := by
  induction r with
  --> ⊢ ↑(pw 0) / 1000000000000 ≥ (3 / 4) ^ 0
  | zero => rw [pw]; /-> ⊢ ↑(if 0 = 0 then 1000000000000 else (3 * pw (0 - 1) + 3) / 4) / 1000000000000 ≥ (3 / 4) ^ 0 -/ simp
  | succ r ih =>
    --> ih : ↑(pw r) / 1000000000000 ≥ (3 / 4) ^ r  ⊢ ↑(pw (r + 1)) / 1000000000000 ≥ (3 / 4) ^ (r + 1)
    have : 4 * pw (r + 1) >= 3 * pw r := by rw [pw.eq_1 (r + 1)]; simp; /-> ⊢ 3 * pw r ≤ 4 * ((3 * pw r + 3) / 4) -/ omega
    rify at this; rw [pow_succ]; /-> this : 3 * ↑(pw r) ≤ 4 * ↑(pw (r + 1))  ⊢ ↑(pw (r + 1)) / 1000000000000 ≥ (3 / 4) ^ r * (3 / 4) -/ linarith

theorem main : Facts → Upper (4.2952) := by
  intro h
  --> h : Facts
  have := bet_est 140 24000000 (pw · / 1000000000000) (tail · / 1000000000000) (-0.0016) 4.2952 (fun d => ?_)
    (by simpa only [Passes, trial_eq, and_true, show (10.0 : ℝ) = 10 by norm_num] using h.1)
  --> this : 0 < -16e-4 * (((∑ k ∈ range 140, Ex k fun s => ↑(pw #s.1) / 1000000000000) + Ex 140 fun s => ↑(tail #s.1) / 1000000000000) - 4.2952)
  · have h1 := sum_le_sum (s := range 140) fun k _ => Ex_mono k fun s _ => pw_cmp s.1.card
    --> h1 : (∑ i ∈ range 140, Ex i fun s => (3 / 4) ^ #s.1) ≤ ∑ i ∈ range 140, Ex i fun s => ↑(pw #s.1) / 1000000000000
    have h2 : Ex 140 (fun s => g s.1.card) ≤ Ex 140 fun s => tail s.1.card / 1000000000000 :=
      Ex_mono _ fun s _ => by grw [g, (pw_cmp _).le, tail]; push_cast; /-> s : St;  x✝ : Good s  ⊢ ↑(pw #s.1) / 1000000000000 * (↑(#s.1) ^ 2 + 6 * ↑(#s.1) + 21) ≤ ↑(pw #s.1) * (↑(#s.1) * ↑(#s.1) + 6 * ↑(#s.1) + 21) / 1000000000000 -/ linarith
    have h3 := value_le 140
    --> h3 : value ≤ ∑ k ∈ range 140, Problem.survival k + Ex 140 fun s => g #s.1
    simp only [survival_eq] at h3
    --> h3 : value ≤ (∑ k ∈ range 140, Ex k fun s => (3 / 4) ^ #s.1) + Ex 140 fun s => g #s.1
    unfold Upper; /-> ⊢ value ≤ 4.2952 -/ linarith
  --> d : Chance.Draw
  --> ⊢ 0 ≤ 1 + -16e-4 * (est 140 (fun x => ↑(pw x) / 1000000000000) (fun x => ↑(tail x) / 1000000000000) d - 4.2952)
  · have h1 : ∀ r < 142, tail r ≤ 100000000000000 := by decide +kernel
    have h2 := h1 _ (Nat.lt_succ_of_le (card_le d 140))
    --> h2 : tail #(run (walk 140 d)).1 ≤ 100000000000000
    have h3 := sum_le_card_nsmul (range 140) _ _ fun k _ => pw_le (run (walk k d)).1.card
    --> h3 : ∑ k ∈ range 140, pw #(run (walk k d)).1 ≤ #(range 140) • 1000000000000
    rw [card_range, smul_eq_mul] at h3
    --> h3 : ∑ k ∈ range 140, pw #(run (walk k d)).1 ≤ 140 * 1000000000000
    rify at h2 h3
    --> h2 : ↑(tail #(run (walk 140 d)).1) ≤ 100000000000000
    --> h3 : ∑ x ∈ range 140, ↑(pw #(run (walk x d)).1) ≤ 140 * 1000000000000
    rw [est, ← sum_div]; /-> ⊢ 0 ≤ 1 + -16e-4 * ((∑ i ∈ range 140, ↑(pw #(run (walk i d)).1)) / 1000000000000 + ↑(tail #(run (walk 140 d)).1) / 1000000000000 - 4.2952) -/ linarith

end
```
